# BClF⁺: electron repulsion: bounds proved in Lean

## Problem

I want rigorous lower and upper bounds on the electrons' repulsion energy in the ground state of the ion BClF⁺ (SMILES F[B+]Cl) with one F–B bond stretched to about 2.5 times its length. That is the mean of 1/rᵢⱼ summed over the pairs of electrons, in hartree. The Hamiltonian is the nonrelativistic Coulomb one, with fixed point nuclei, whose positions the Lean file below gives in bohr. If the lowest level is degenerate, I want the least value over its real wave functions.

## Result

The exact value is between 0.0 and 453.631.

## The claim in Lean 4

```lean
import Mathlib

open MeasureTheory

abbrev Space := EuclideanSpace ℝ (Fin 3)

/-- `N` quantum particles: their masses, their potential energy, and a condition on their wave function. -/
structure Particles (N : ℕ) where
  mass : Fin N → ℝ
  potential : (Fin N → Space) → ℝ
  Allowed : ((Fin N → Space) → ℝ) → Prop

def Particles.IsState {N : ℕ} (S : Particles N) (ψ : (Fin N → Space) → ℝ) : Prop :=
  ContDiff ℝ (⊤ : ℕ∞) ψ ∧ HasCompactSupport ψ ∧ S.Allowed ψ ∧ ∫ x, ψ x ^ 2 = 1

noncomputable def kinetic {N : ℕ} (mass : Fin N → ℝ) (ψ : (Fin N → Space) → ℝ)
    (x : Fin N → Space) : ℝ :=
  ∑ i, ∑ k, fderiv ℝ ψ x (Pi.single i (EuclideanSpace.single k 1)) ^ 2 / (2 * mass i)

noncomputable def Particles.energy {N : ℕ} (S : Particles N) (ψ : (Fin N → Space) → ℝ) : ℝ :=
  ∫ x, (kinetic S.mass ψ x + S.potential x * ψ x ^ 2)

noncomputable def Particles.groundEnergy {N : ℕ} (S : Particles N) : ℝ :=
  sInf (S.energy '' {ψ | S.IsState ψ})

/-- The Pauli principle for electrons, of which the first `up` have spin up and the rest spin down. -/
def Pauli {N : ℕ} (up : ℕ) (ψ : (Fin N → Space) → ℝ) : Prop :=
  ∀ i j : Fin N, i ≠ j → (i.val < up ↔ j.val < up) → ∀ x, ψ (x ∘ Equiv.swap i j) = -ψ x

/-- The Coulomb energy of electrons at `x`, among nuclei given as (charge, position). -/
noncomputable def coulomb {N : ℕ} (nuclei : List (ℝ × Space)) (x : Fin N → Space) : ℝ :=
  ∑ i, ((∑ j ∈ Finset.Iio i, 1 / ‖x i - x j‖) - (nuclei.map fun n => n.1 / ‖x i - n.2‖).sum)

/-- The Coulomb repulsion of the nuclei, with each pair counted once. -/
noncomputable def nuclearRepulsion : List (ℝ × Space) → ℝ
  | [] => 0
  | n :: rest => (rest.map fun m => n.1 * m.1 / ‖n.2 - m.2‖).sum + nuclearRepulsion rest

/-- `N` electrons, `up` of them with spin up, among fixed nuclei. -/
noncomputable def molecule (N up : ℕ) (nuclei : List (ℝ × Space)) : Particles N where
  mass _ := 1
  potential x := coulomb nuclei x + nuclearRepulsion nuclei
  Allowed := Pauli up

/-- The same particles, with a further condition on their wave function. -/
def Particles.restrict {N : ℕ} (S : Particles N) (P : ((Fin N → Space) → ℝ) → Prop) : Particles N :=
  { S with Allowed := fun ψ => S.Allowed ψ ∧ P ψ }

/-- The same particles, with `V` added to their potential energy. -/
def Particles.perturb {N : ℕ} (S : Particles N) (V : (Fin N → Space) → ℝ) : Particles N :=
  { S with potential := fun x => S.potential x + V x }

/-- The energy levels, by the min-max principle. They are counted from 0, with multiplicity. -/
noncomputable def Particles.level {N : ℕ} (S : Particles N) (k : ℕ) : ℝ :=
  sInf {E | ∃ ψ : Fin (k + 1) → (Fin N → Space) → ℝ, ∀ c : Fin (k + 1) → ℝ, ∑ a, c a ^ 2 = 1 →
    S.IsState (∑ a, c a • ψ a) ∧ S.energy (∑ a, c a • ψ a) ≤ E}

noncomputable def mean {N : ℕ} (f ψ : (Fin N → Space) → ℝ) : ℝ :=
  ∫ x, f x * ψ x ^ 2

/-- The value of `A` in the ground state, or its least value if there are several: the lower limit of
`A ψ` as the energy of `ψ` tends to the lowest. -/
noncomputable def Particles.groundValue {N : ℕ} (S : Particles N) (A : ((Fin N → Space) → ℝ) → ℝ) : ℝ :=
  sSup {a | ∃ ε > 0, ∀ ψ, S.IsState ψ → S.energy ψ ≤ S.groundEnergy + ε → a ≤ A ψ}

/-- The sum of `g` of the distance over the pairs of electrons, with each pair counted once. -/
noncomputable def pairSum {N : ℕ} (g : ℝ → ℝ) (x : Fin N → Space) : ℝ :=
  ∑ i, ∑ j ∈ Finset.Iio i, g ‖x i - x j‖

noncomputable def nuclei : List (ℝ × Space) :=
  [(9, !₂[0, 0, -5.768]), (5, !₂[0, 0, 0.104]), (17, !₂[0, 0, 3.023])]

noncomputable def quantity : ℝ :=
  (molecule 30 15 nuclei).groundValue (mean (pairSum fun r => 1 / r))

def Claim (bound : ℝ) : Prop :=
  bound ≤ quantity
```

## Numerical facts

These assertions were checked in ball arithmetic. The proof assumes them, as the proposition `Facts` about exact real numbers, with their definitions in the namespace `Numerics`. A body of `...` stands for an array in the certificate.

```python
# Left out here: 89 repetitive lines, which define qm_gauss_derivative, qm_gauss_coefficient, qm_boys_down, qm_hermite_coulomb, qm_expansion, qm_product, qm_overlap, qm_slopes, qm_triple, qm_cell, qm_below_gaussian, qm_below_shell and more.

def ang(p:Nat,k:Nat)->Nat: ...
def CC(i:Nat,p:Nat)->Real: ...
def ce(p:Nat,k:Nat)->Real:
 return cz(p) if k==2 else 0
@table(43,43,3,3)
def EE(p:Nat,q:Nat,k:Nat,t:Nat)->Real:
 return qm_product(ex(p),ce(p,k),ang(p,k),ex(q),ce(q,k),ang(q,k),t)
@table(43,43,3)
def PC(p:Nat,q:Nat,k:Nat)->Real:
 return (ex(p)*ce(p,k)+ex(q)*ce(q,k))/(ex(p)+ex(q))
@table(43,43)
def SS(p:Nat,q:Nat)->Real:
 return prod(qm_overlap(ex(p),ce(p,k),ang(p,k),ex(q),ce(q,k),ang(q,k)) for k in range(3))
def TT(p:Nat,q:Nat,j:Nat)->Real:
 return prod(qm_slopes(ex(p),ce(p,k),ang(p,k),ex(q),ce(q,k),ang(q,k)) if k==j else qm_overlap(ex(p),ce(p,k),ang(p,k),ex(q),ce(q,k),ang(q,k)) for k in range(3))
def VV(p:Nat,q:Nat,z:Real)->Real:
 return 2*pi/(ex(p)+ex(q))*sum(EE(p,q,0,t0)*(sum(EE(p,q,1,t1)*(sum(EE(p,q,2,t2)*(qm_hermite_coulomb(ex(p)+ex(q),t0,t1,t2,PC(p,q,0)-0,PC(p,q,1)-0,PC(p,q,2)-z)) for t2 in range(ang(p,2)+ang(q,2)+1))) for t1 in range(ang(p,1)+ang(q,1)+1))) for t0 in range(ang(p,0)+ang(q,0)+1))
def GG(p:Nat,q:Nat,r:Nat,s:Nat)->Real:
 a=ex(p)+ex(q)
 b=ex(r)+ex(s)
 return 2*pi**2*sqrt(pi/(a+b))/(a*b)*sum(EE(p,q,0,t0)*(sum(EE(p,q,1,t1)*(sum(EE(p,q,2,t2)*(sum(EE(r,s,0,u0)*(sum(EE(r,s,1,u1)*(sum(EE(r,s,2,u2)*((-1)**(u0+u1+u2)*qm_hermite_coulomb(a*b/(a+b),t0+u0,t1+u1,t2+u2,PC(p,q,0)-PC(r,s,0),PC(p,q,1)-PC(r,s,1),PC(p,q,2)-PC(r,s,2))) for u2 in range(ang(r,2)+ang(s,2)+1))) for u1 in range(ang(r,1)+ang(s,1)+1))) for u0 in range(ang(r,0)+ang(s,0)+1))) for t2 in range(ang(p,2)+ang(q,2)+1))) for t1 in range(ang(p,1)+ang(q,1)+1))) for t0 in range(ang(p,0)+ang(q,0)+1))
@table(15,15)
def WW(i:Nat,j:Nat)->Real:
 return sum(CC(j,p)*sum(SS(p,q)*CC(i,q) for q in range(43)) for p in range(43))-sum(WW(k,j)*WW(k,i)/WW(k,k) for k in range(i))
@table(15,43)
def UU(i:Nat,p:Nat)->Real:
 return (CC(i,p)-sum(WW(k,i)/sqrt(WW(k,k))*UU(k,p) for k in range(i)))/sqrt(WW(i,i))
@table(43,43)
def DD(p:Nat,q:Nat)->Real:
 return sum(UU(i,p)*UU(i,q) for i in range(15))
def HH(p:Nat,q:Nat)->Real:
 return (TT(p,q,0)+TT(p,q,1)+TT(p,q,2))/2-(9*VV(p,q,-5.768)+5*VV(p,q,0.104)+17*VV(p,q,3.023))
assert all(0<ex(p) for p in range(43))
assert all(0<WW(i,i) for i in range(15))
assert sum((DD(p,q)+DD(p,q))*HH(p,q) for p in range(43) for q in range(43))+sum(((DD(p,q)+DD(p,q))*(DD(r,s)+DD(r,s))-DD(p,s)*DD(q,r)-DD(p,s)*DD(q,r))*GG(p,q,r,s) for p in range(43) for q in range(43) for r in range(43) for s in range(43))/2 < -635.53

def sr(x:Real)->Real:
 return 0 if x<=0 else 1 if pi/2<=x else sin(x)**2
def sa(t:Real)->Real:
 return sr(0.66*t+1.64701)
def sb(t:Real)->Real:
 return sr(0.31*t+(-0.124001))
def me(i:Nat)->Real:
 return i/2000-4
def di(i:Nat,z:Real)->Real:
 return max(me(i)+z,-z-me(i+1))
def nF(i:Nat)->Real:
 return 1-sa(me(i))*sb(me(i))
def nB(i:Nat)->Real:
 return 1-sa(me(i))*(1-sb(me(i+1)))
def nC(i:Nat)->Real:
 return sa(me(i+1))
assert all((0.0011<=di(i,-5.768) or nF(i)<=0) and (0.0011<=di(i,0.104) or nB(i)<=0) and (0.0011<=di(i,3.023) or nC(i)<=0) and (0.66**2+0.31**2*nC(i))/2+9*(nF(i)/max(0.0011,di(i,-5.768)))+5*(nB(i)/max(0.0011,di(i,0.104)))+17*(nC(i)/max(0.0011,di(i,3.023)))<=4.133+13.73*(1-nB(i))-0.8*nC(i) for i in range(20000))
```

The certificate's arrays, by value or by size: ex: 43; cz: 43; ang: 43 × 3; CC: 15 × 43.

## Proof

Comments that start with `-->` or `/->` are Lean's own output: what is new in the first goal and its hypotheses before the next tactic, apart from very long entries. In them, … is a subterm that hasn't changed since that goal or hypothesis was last shown.

```lean
-- Left out here: 1356 repetitive declarations (Config, unit, unitOf, …, vv).
section
section
open QM Numerics Finset
noncomputable def ir (z:ℝ) (y:Space):ℝ := 1/‖y- !₂[0,0,z]‖
@[fun_prop] lemma wir (z): Weight (ir z) := by unfold ir; /-> ⊢ Weight fun y => 1 / ‖y - !₂[0, 0, z]‖ -/ fun_prop
lemma vve : vv=fun y=> -(9*ir (-5.768) y+5*ir 0.104 y+17*ir 3.023 y) := by
 ext y; simp only [vv,nuclei,ir,List.map,List.sum_cons,List.sum_nil]; /-> y : Space  ⊢ -(9 / ‖y - !₂[0, 0, -5.768]‖ + (5 / ‖y - !₂[0, 0, 0.104]‖ + (17 / ‖y - !₂[0, 0, 3.023]‖ + 0))) = -(9 * (1 / ‖y - !₂[0, 0, -5.768]‖) + 5 * (1 / ‖y - !₂[0, 0, 0.104]‖) + 17 * (1 / ‖y - !₂[0, 0, 3.023]‖)) -/ ring
@[fun_prop] lemma wvv : Weight vv := by rw [vve]; fun_prop
noncomputable def bs (p:ℕ) := gto (ex p) (.toLp 2 fun k=>ce p k.val) (fun k=>ang p k.val)
lemma upp (h:Up.Facts): (molecule 30 15 nuclei).groundEnergy<nuclearRepulsion nuclei-635.53 := by
 obtain ⟨h1,h2,h3,-⟩:=h
 --> h1 : ∀ p < 43, 0 < ex p;  h2 : ∀ i < 15, 0 < WW i i
 --> h3 : ∑ p ∈ range 43, ∑ q ∈ range 43, (DD p q + DD p q) * HH p q + (∑ p ∈ range 43, ∑ q ∈ range 43, ∑ r ∈ range 43, ∑ s ∈ range 43, ((DD p q + DD p q) * (DD r s + DD r s) - DD p s * DD q r - DD p s * DD q r) * GG p q r s) / 2 < -635.53
 have tb:∀p<43,Trial (bs p):=fun p hp=>trial_gto (h1 p hp)
 have ps:=fun p hp q hq=>add_pos (h1 p hp) (h1 q hq)
 --> ps : ∀ p < 43, ∀ q < 43, 0 < ex p + ex q
 have o:=orbitals_of_gramSchmidt (n:=15) (U:=UU) tb SS CC WW
  (fun p hp q hq=>by rw [bs,bs,gto_overlap (ps p hp q hq),SS,Finset.prod_range])
  (fun j _ i _=>by rw [WW]; try simp only [Finset.sum_range])
  (fun i p=>by rw [UU]; try simp only [Finset.sum_range]) h2
 --> o : Orbitals 15 (combine 43 bs UU)
 obtain ⟨a,b,c⟩:=occupy_spec (N:=30) o o rfl
 --> a : Trial (occupy 30 15 (combine 43 bs UU) (combine 43 bs UU))
 --> b : Pauli 15 (occupy 30 15 (combine 43 bs UU) (combine 43 bs UU))
 --> c : ∫ (x : Config 30), occupy 30 15 (combine 43 bs UU) (combine 43 bs UU) x ^ 2 = 1
 apply (regular_molecule _ _ _).groundEnergy_lt ((smoothable_pauli 15).admits a b)
 --> ⊢ (molecule 30 15 nuclei).energy (occupy 30 15 (combine 43 bs UU) (combine 43 bs UU)) < (nuclearRepulsion nuclei - 635.53) * ∫ (x : Config 30), occupy 30 15 (combine 43 bs UU) (combine 43 bs UU) x ^ 2
 rw [c,←form_self,(elements_molecule 30 15 nuclei).density (P:=DD) (Q:=DD) tb o o rfl (fun _ _=>rfl) (fun _ _=>rfl)]
 --> ⊢ nuclearRepulsion nuclei + ∑ p ∈ range 43, ∑ q ∈ range 43, (DD p q + DD p q) * form₁ (fun y => -(List.map (fun n => n.1 / ‖y - n.2‖) nuclei).sum) (bs p) (bs q) + (∑ p ∈ range 43, ∑ q ∈ range 43, ∑ r ∈ range 43, ∑ s ∈ range 43, ((DD p q + DD p q) * (DD r s + DD r s) - DD p s * DD q r - DD p s * DD q r) * ∫ (y : Space) (z : Space), (bs p * bs q) y * (bs r * bs s) z / ‖y - z‖) / 2 < (nuclearRepulsion nuclei - 635.53) * 1
 have key:∀ n a b c d:ℝ,c+d/2< -635.53→a=c→b=d→n+a+b/2<(n-635.53)*1:=by intros;/-> n✝ a✝³ b✝ c✝ d✝ : ℝ;  a✝² : c✝ + d✝ / 2 < -635.53;  a✝¹ : a✝³ = c✝;  a✝ : b✝ = d✝  ⊢ n✝ + a✝³ + b✝ / 2 < (n✝ - 635.53) * 1 -/ linarith
 refine key _ _ _ _ _ h3 ?_ ?_
 --> ⊢ … = ∑ p ∈ range 43, ∑ q ∈ range 43, (DD p q + DD p q) * HH p q
 all_goals refine sum_congr rfl fun p hp=>sum_congr rfl fun q hq=>?_
 --> p : ℕ;  hp : p ∈ range 43;  q : ℕ;  hq : q ∈ range 43  ⊢ … = (DD p q + DD p q) * HH p q
 all_goals rw [mem_range] at hp hq
 --> hp : p < 43;  hq : q < 43
 · congr 1
   --> ⊢ form₁ (fun y => -(List.map (fun n => n.1 / ‖y - n.2‖) nuclei).sum) (bs p) (bs q) = HH p q
   have tp:=tb p hp
   --> tp : Trial (bs p)
   have tq:=tb q hq
   --> tq : Trial (bs q)
   have v (z):∫x,ir z x*(bs p x*bs q x)=VV p q z:=by
    unfold ir bs
    --> ⊢ ∫ (x : Space), 1 / ‖x - !₂[0, 0, z]‖ * (gto (ex p) (WithLp.toLp 2 fun k => ce p ↑k) (fun k => ang p ↑k) x * gto (ex q) (WithLp.toLp 2 fun k => ce q ↑k) (fun k => ang q ↑k) x) = VV p q z
    rw [gto_coulomb (ps p hp q hq)]; simp only [hermiteCoulomb_eq]; rfl
   have t (k:Fin 3):∫x,pd (unit k) (bs p) x*pd (unit k) (bs q) x=TT p q k:=by
    rw [bs,bs,gto_slopes (ps p hp q hq),TT,Finset.prod_range]; simp only [Fin.val_inj]
   change form₁ vv _ _=_
   --> ⊢ form₁ vv (bs p) (bs q) = HH p q
   rw [form₁_eq wvv tp tq]
   --> ⊢ ∑ k, (∫ (x : Space), pd (unit k) (bs p) x * pd (unit k) (bs q) x) / 2 + ∫ (x : Space), vv x * (bs p x * bs q x) = HH p q
   simp (disch:=fun_prop) only [t,vve,neg_mul,add_mul,mul_assoc,integral_neg,integral_add,integral_const_mul,v,Fin.sum_univ_three,HH]
   --> ⊢ TT p q ↑0 / 2 + TT p q ↑1 / 2 + TT p q ↑2 / 2 + -(9 * VV p q (-5.768) + 5 * VV p q 0.104 + 17 * VV p q 3.023) = (TT p q 0 + TT p q 1 + TT p q 2) / 2 - (9 * VV p q (-5.768) + 5 * VV p q 0.104 + 17 * VV p q 3.023)
   norm_num;/-> ⊢ TT p q 0 / 2 + TT p q 1 / 2 + TT p q 2 / 2 + (-(17 * VV p q (3023 / 1000)) + (-(5 * VV p q (13 / 125)) + -(9 * VV p q (-(721 / 125))))) = … - (9 * VV p q (-(721 / 125)) + 5 * VV p q (13 / 125) + 17 * VV p q (3023 / 1000)) -/ ring
 --> hp : p < 43;  hq : q < 43
 --> ⊢ ∑ r ∈ range 43, ∑ s ∈ range 43, ((DD p q + DD p q) * (DD r s + DD r s) - DD p s * DD q r - DD p s * DD q r) * ∫ (y : Space) (z : Space), (bs p * bs q) y * (bs r * bs s) z / ‖y - z‖ = ∑ r ∈ range 43, ∑ s ∈ range 43, ((DD p q + DD p q) * (DD r s + DD r s) - DD p s * DD q r - DD p s * DD q r) * GG p q r s
 · refine sum_congr rfl fun r hr=>sum_congr rfl fun s hs=>?_
   --> r : ℕ;  hr : r ∈ range 43;  s : ℕ;  hs : s ∈ range 43
   --> ⊢ ((DD p q + DD p q) * (DD r s + DD r s) - DD p s * DD q r - DD p s * DD q r) * ∫ (y : Space) (z : Space), (bs p * bs q) y * (bs r * bs s) z / ‖y - z‖ = ((DD p q + DD p q) * (DD r s + DD r s) - DD p s * DD q r - DD p s * DD q r) * GG p q r s
   rw [mem_range] at hr hs
   --> hr : r < 43;  hs : s < 43
   congr 1
   --> ⊢ ∫ (y : Space) (z : Space), (bs p * bs q) y * (bs r * bs s) z / ‖y - z‖ = GG p q r s
   simp only [Pi.mul_apply,bs]
   --> ⊢ ∫ (y : Space) (z : Space), gto (ex p) (WithLp.toLp 2 fun k => ce p ↑k) (fun k => ang p ↑k) y * gto (ex q) (WithLp.toLp 2 fun k => ce q ↑k) (fun k => ang q ↑k) y * (gto (ex r) (WithLp.toLp 2 fun k => ce r ↑k) (fun k => ang r ↑k) z * gto (ex s) (WithLp.toLp 2 fun k => ce s ↑k) (fun k => ang s ↑k) z) / ‖y - z‖ = GG p q r s
   rw [gto_repulsion (ps p hp q hq) (ps r hr s hs)]; simp only [hermiteCoulomb_eq]; rfl
end
end

-- Module Lo
def Lo.Facts : Prop :=
  (∀ «i» : ℕ, «i» < (20000 : ℕ) → ((((0.0011 : ℝ) ≤ (Numerics.«di» «i» (-(5.768 : ℝ)))) ∨ ((Numerics.«nF» «i») ≤ (0 : ℝ))) ∧ ((((0.0011 : ℝ) ≤ (Numerics.«di» «i» (0.104 : ℝ))) ∨ ((Numerics.«nB» «i») ≤ (0 : ℝ))) ∧ ((((0.0011 : ℝ) ≤ (Numerics.«di» «i» (3.023 : ℝ))) ∨ ((Numerics.«nC» «i») ≤ (0 : ℝ))) ∧ ((((((((0.66 : ℝ) ^ (2 : ℕ)) + (((0.31 : ℝ) ^ (2 : ℕ)) * (Numerics.«nC» «i»))) / (2 : ℝ)) + ((9 : ℝ) * ((Numerics.«nF» «i») / (max (0.0011 : ℝ) (Numerics.«di» «i» (-(5.768 : ℝ))))))) + ((5 : ℝ) * ((Numerics.«nB» «i») / (max (0.0011 : ℝ) (Numerics.«di» «i» (0.104 : ℝ)))))) + ((17 : ℝ) * ((Numerics.«nC» «i») / (max (0.0011 : ℝ) (Numerics.«di» «i» (3.023 : ℝ)))))) ≤ (((4.133 : ℝ) + ((13.73 : ℝ) * ((1 : ℝ) - (Numerics.«nB» «i»)))) - ((0.8 : ℝ) * (Numerics.«nC» «i»)))))))) ∧
  True
section
noncomputable section
open QM Numerics Finset Real
def cl (x:ℝ):=max 0 (min (π/2) x)
lemma cl0 (x):0≤ cl x:=le_max_left _ _
lemma cl1 (x):cl x≤ π/2:=max_le (by positivity) (min_le_left _ _)
lemma cla {x} (h:x≤ 0):cl x=0:=max_eq_left ((min_le_right _ _).trans h)
lemma clb {x} (h:π/2≤ x):cl x=π/2:=by rw [cl,min_eq_left h,max_eq_right (by positivity)]
lemma clc {x} (h:0<x) (g:x<π/2):cl x=x:=by rw [cl,min_eq_right g.le,max_eq_right h.le]
lemma sre (x):sr x=sin (cl x)^2:=by
 unfold sr;split_ifs with h g
 --> h : x ≤ 0  ⊢ 0 = sin (cl x) ^ 2
 · simp [cla h]
 --> h : ¬x ≤ 0;  g : π / 2 ≤ x  ⊢ 1 = sin (cl x) ^ 2
 · simp [clb g]
 --> h : ¬x ≤ 0;  g : ¬π / 2 ≤ x  ⊢ sin x ^ 2 = sin (cl x) ^ 2
 · rw [clc (not_le.1 h) (not_le.1 g)]
lemma sr0 (x):0≤ sr x:=by rw [sre];/-> ⊢ 0 ≤ sin (cl x) ^ 2 -/ positivity
lemma sr1 (x):sr x≤ 1:=by rw [sre];/-> ⊢ sin (cl x) ^ 2 ≤ 1 -/ exact sin_sq_le_one _
lemma srm {x y} (h:x≤ y):sr x≤ sr y:=by
 rw [sre,sre]
 --> ⊢ sin (cl x) ^ 2 ≤ sin (cl y) ^ 2
 exact pow_le_pow_left₀ (sin_nonneg_of_nonneg_of_le_pi (cl0 _) (by linarith [cl1 x,pi_pos])) (sin_le_sin_of_le_of_le_pi_div_two (by linarith [cl0 x,pi_pos]) (cl1 _) (by unfold cl;gcongr)) 2
lemma trm {n m d r:ℝ} (h:0.0011≤ d ∨ m≤ 0) (a:0≤ n) (b:n≤ m) (c:d≤ r):n*(1/r)≤ m/max 0.0011 d:=by
 rcases h with h|h
 --> h : 11e-4 ≤ d
 · rw [max_eq_right h,mul_one_div];/-> ⊢ n / r ≤ m / d -/ exact div_le_div₀ (a.trans b) b (by linarith) c
 --> h : m ≤ 0
 · simp [show n=0 by linarith,show m=0 by linarith]
lemma clampt (t:ℝ):∃s,s∈Set.Icc (-4:ℝ) 6 ∧ sa t=sa s ∧ sb t=sb s ∧ ∀z:ℝ,-6≤ z→z≤ 4→|s+z|≤ |t+z|:=by
 have:=pi_lt_d2
 --> this : π < 3.15
 by_cases a:t< -4
 --> a : t < -4
 · refine ⟨-4,by norm_num,?_,?_,fun z _ _=>?_⟩
   --> ⊢ sa t = sa (-4)
   iterate 2 (simp only [sa,sb,sre];rw [cla (by linarith),cla (by linarith)])
   --> z : ℝ;  x✝¹ : -6 ≤ z;  x✝ : z ≤ 4  ⊢ |-4 + z| ≤ |t + z|
   rw [abs_of_nonpos (by linarith)];/-> ⊢ -(-4 + z) ≤ |t + z| -/ linarith [neg_le_abs (t+z)]
 --> a : ¬t < -4
 by_cases b:6<t
 --> b : 6 < t
 · refine ⟨6,by norm_num,?_,?_,fun z _ _=>?_⟩
   --> ⊢ sa t = sa 6
   iterate 2 (simp only [sa,sb,sre];rw [clb (by linarith),clb (by linarith)])
   --> z : ℝ;  x✝¹ : -6 ≤ z;  x✝ : z ≤ 4  ⊢ |6 + z| ≤ |t + z|
   rw [abs_of_nonneg (by linarith)];/-> ⊢ 6 + z ≤ |t + z| -/ linarith [le_abs_self (t+z)]
 --> b : ¬6 < t
 exact ⟨t,⟨by linarith,by linarith⟩,rfl,rfl,fun _ _ _=>le_rfl⟩
lemma ptw (h:Lo.Facts) (y:Space) (A B:ℝ) (ha:A=sa (-y 2)) (hb:B=sb (-y 2)):
 (0.66^2+0.31^2*A)/2+9*((1-A*B)*ir (-5.768) y)+5*((1-A*(1-B))*ir 0.104 y)+17*(A*ir 3.023 y)≤ 4.133+13.73*(A*(1-B))-0.8*A:=by
 obtain ⟨s,hs,a,b,d⟩:=clampt (-y 2)
 --> s : ℝ;  hs : s ∈ Set.Icc (-4) 6;  a : sa (-y.ofLp 2) = sa s;  b : sb (-y.ofLp 2) = sb s
 --> d : ∀ (z : ℝ), -6 ≤ z → z ≤ 4 → |s + z| ≤ |-y.ofLp 2 + z|
 rw [a] at ha;rw [b] at hb;subst ha hb
 --> ⊢ (0.66 ^ 2 + 0.31 ^ 2 * sa s) / 2 + 9 * ((1 - sa s * sb s) * ir (-5.768) y) + 5 * ((1 - sa s * (1 - sb s)) * ir 0.104 y) + 17 * (sa s * ir 3.023 y) ≤ 4.133 + 13.73 * (sa s * (1 - sb s)) - 0.8 * sa s
 obtain ⟨i,hi,l,u⟩:=exists_mesh_cell (m:=20000) (x:=s) me (by norm_num) (by convert hs using 2 <;> norm_num [me])
 --> i : ℕ;  hi : i < 20000;  l : me i ≤ s;  u : s ≤ me (i + 1)
 obtain ⟨f1,f2,f3,f⟩:=h.1 i hi
 --> f1 : 11e-4 ≤ di i (-5.768) ∨ nF i ≤ 0;  f2 : 11e-4 ≤ di i 0.104 ∨ nB i ≤ 0
 --> f3 : 11e-4 ≤ di i 3.023 ∨ nC i ≤ 0
 --> f : (0.66 ^ 2 + 0.31 ^ 2 * nC i) / 2 + 9 * (nF i / max 11e-4 (di i (-5.768))) + 5 * (nB i / max 11e-4 (di i 0.104)) + 17 * (nC i / max 11e-4 (di i 3.023)) ≤ 4.133 + 13.73 * (1 - nB i) - 0.8 * nC i
 have D (z:ℝ) (p:-6≤ z) (q:z≤ 4):di i z≤ ‖y- !₂[0,0,z]‖:=by
  refine le_trans (max_le (by linarith [le_abs_self (s+z)]) (by linarith [neg_le_abs (s+z)])) ((d z p q).trans ?_)
  --> ⊢ |-y.ofLp 2 + z| ≤ ‖y - !₂[0, 0, z]‖
  rw [neg_add_eq_sub,abs_sub_comm]
  --> ⊢ |y.ofLp 2 - z| ≤ ‖y - !₂[0, 0, z]‖
  simpa using PiLp.norm_apply_le (y- !₂[0,0,z]) 2
 have a0:0≤ sa s:=sr0 _
 have a1:sa s≤ 1:=sr1 _
 have b0:0≤ sb s:=sr0 _
 have b1:sb s≤ 1:=sr1 _
 have al:sa (me i)≤ sa s:=srm (by linarith)
 have c:sa s≤ nC i:=srm (by linarith)
 have F:1-sa s*sb s≤ nF i:=sub_le_sub_left (mul_le_mul al (srm (by linarith)) (sr0 _) a0) 1
 have G:1-sa s*(1-sb s)≤ nB i:=sub_le_sub_left (mul_le_mul al (sub_le_sub_left (srm (by linarith)) 1) (sub_nonneg.2 (sr1 _)) a0) 1
 have t1:=trm f1 (by nlinarith only [a0,a1,b0,b1]) F (D _ (by norm_num) (by norm_num))
 --> t1 : (1 - sa s * sb s) * (1 / ‖y - !₂[0, 0, -5.768]‖) ≤ nF i / max 11e-4 (di i (-5.768))
 have t2:=trm f2 (by nlinarith only [a0,a1,b0,b1]) G (D _ (by norm_num) (by norm_num))
 --> t2 : (1 - sa s * (1 - sb s)) * (1 / ‖y - !₂[0, 0, 0.104]‖) ≤ nB i / max 11e-4 (di i 0.104)
 have t3:=trm f3 a0 c (D _ (by norm_num) (by norm_num))
 --> t3 : sa s * (1 / ‖y - !₂[0, 0, 3.023]‖) ≤ nC i / max 11e-4 (di i 3.023)
 unfold ir;/-> ⊢ (0.66 ^ 2 + 0.31 ^ 2 * sa s) / 2 + 9 * ((1 - sa s * sb s) * (1 / ‖y - !₂[0, 0, -5.768]‖)) + 5 * ((1 - sa s * (1 - sb s)) * (1 / ‖y - !₂[0, 0, 0.104]‖)) + 17 * (sa s * (1 / ‖y - !₂[0, 0, 3.023]‖)) ≤ … -/ linarith only [t1,t2,t3,f,c,G]
def th (k b:ℝ) (y:Space):=cl (k*(-y 2)+b)
@[fun_prop] lemma tth (k b):Tempered (th k b):=by unfold th cl;/-> ⊢ Tempered fun y => max 0 (min (π / 2) (k * -y.ofLp 2 + b)) -/ fun_prop
lemma gth (k b y):gradSq (th k b) y≤ k^2:=by
 rcases le_or_gt (k*(-y 2)+b) 0 with h|h
 --> h : k * -y.ofLp 2 + b ≤ 0
 · have:IsLocalMin (th k b) y:=.of_forall fun x=>(cla h).le.trans (cl0 _)
   simp [gradSq,pd,this.fderiv_eq_zero,sq_nonneg]
 --> h : 0 < k * -y.ofLp 2 + b
 rcases le_or_gt (π/2) (k*(-y 2)+b) with g|g
 --> g : π / 2 ≤ k * -y.ofLp 2 + b
 · have:IsLocalMax (th k b) y:=.of_forall fun x=>(cl1 _).trans (clb g).ge
   simp [gradSq,pd,this.fderiv_eq_zero,sq_nonneg]
 --> g : k * -y.ofLp 2 + b < π / 2
 have c:Continuous fun y:Space=>k*(-y 2)+b:=by fun_prop
 have e:th k b=ᶠ[nhds y] fun y=>k*(-y 2)+b:=by
  filter_upwards [(c.tendsto y).eventually (Ioo_mem_nhds h g)] with x hx using clc hx.1 hx.2
 have p (v):pd v (th k b) y=pd v (fun y:Space=>k*(-y 2)+b) y:=by unfold pd;/-> ⊢ (fderiv ℝ (th k b) y) v = (fderiv ℝ (fun y => k * -y.ofLp 2 + b) y) v -/ rw [e.fderiv_eq]
 simp (disch:=fun_prop) only [gradSq,p,pd_add,pd_const_mul,pd_neg,pd_coord,pd_const]
 --> ⊢ ∑ x, ((k * -if 2 = x then 1 else 0) + 0) ^ 2 ≤ k ^ 2
 simp [Fin.sum_univ_three]
def ch (a b:Space→ℝ):Fin 3→Space→ℝ:=![fun y=>sin (a y)*sin (b y),fun y=>sin (a y)*cos (b y),fun y=>cos (a y)]
lemma ch1 (a b y):∑i,ch a b i y^2=1:=by
 simp [ch,Fin.sum_univ_three,mul_pow,cos_sq'];/-> ⊢ sin (a y) ^ 2 * sin (b y) ^ 2 + sin (a y) ^ 2 * (1 - sin (b y) ^ 2) + (1 - sin (a y) ^ 2) = 1 -/ ring
lemma chg {a b:Space→ℝ} {y} (ha:DifferentiableAt ℝ a y) (hb:DifferentiableAt ℝ b y):∑i,gradSq (ch a b i) y/2=(gradSq a y+sin (a y)^2*gradSq b y)/2:=by
 have k (v):∑i,pd v (ch a b i) y^2=pd v a y^2+sin (a y)^2*pd v b y^2:=by
  simp only [ch,Fin.sum_univ_three,Matrix.cons_val]
  --> ⊢ pd v (fun y => sin (a y) * sin (b y)) y ^ 2 + pd v (fun y => sin (a y) * cos (b y)) y ^ 2 + pd v (fun y => cos (a y)) y ^ 2 = …
  rw [pd_mul ha.sin hb.sin,pd_mul ha.sin hb.cos,pd_comp (hasDerivAt_sin _) ha,pd_comp (hasDerivAt_sin _) hb,pd_comp (hasDerivAt_cos _) ha,pd_comp (hasDerivAt_cos _) hb]
  --> ⊢ (cos (a y) * pd v a y * sin (b y) + sin (a y) * (cos (b y) * pd v b y)) ^ 2 + (cos (a y) * pd v a y * cos (b y) + sin (a y) * (-sin (b y) * pd v b y)) ^ 2 + (-sin (a y) * pd v a y) ^ 2 = …
  ring_nf;simp only [cos_sq'];/-> ⊢ (1 - sin (a y) ^ 2) * pd v a y ^ 2 * sin (b y) ^ 2 + (1 - sin (a y) ^ 2) * pd v a y ^ 2 * (1 - sin (b y) ^ 2) + pd v a y ^ 2 * sin (a y) ^ 2 + sin (b y) ^ 2 * sin (a y) ^ 2 * pd v b y ^ 2 + sin (a y) ^ 2 * (1 - sin (b y) ^ 2) * pd v b y ^ 2 = … -/ ring
 unfold gradSq;rw [←sum_div,sum_comm];/-> ⊢ (∑ y_1, ∑ x, pd (unit y_1) (ch a b x) y ^ 2) / 2 = (∑ k, pd (unit k) a y ^ 2 + sin (a y) ^ 2 * ∑ k, pd (unit k) b y ^ 2) / 2 -/ simp only [k,sum_add_distrib,mul_sum]
def XX:=ch (th 0.66 1.64701) (th 0.31 (-0.124001))
@[fun_prop] lemma tX (i):Tempered (XX i):=by fin_cases i <;> simp [XX,ch] <;> fun_prop
def ZZ:Fin 3→ℝ:=![9,5,17]
def zz:Fin 3→ℝ:=![-5.768,0.104,3.023]
def nn:Fin 3→ℕ:=![1,1,2]
lemma Zp (i):0<ZZ i:=by fin_cases i <;> simp [ZZ]
def ee:ℝ:= -16.056-4.133
def gg:Fin 3→ℝ:=![-6.73,0,0]
def ww (i:Fin 3) (q:ℕ×ℤ×ℕ):=bohrLevel (ZZ i) (nn i)-bohrLevel (ZZ i) (q.2.2+q.1)+gg i
def oo (i:Fin 3) (q:ℕ×ℤ×ℕ) (y:Space):=hydrogenState (ZZ i) q (y- !₂[0,0,zz i])
lemma too {i q} (h:q∈hydrogenShells (nn i)):Trial (oo i q):=by
 have:=trial_hydrogenState (Zp i) h
 --> this : Trial (hydrogenState (ZZ i) q)
 unfold oo;/-> ⊢ Trial fun y => hydrogenState (ZZ i) q (y - !₂[0, 0, zz i]) -/ fun_prop
lemma noo {i q} (h:q∈hydrogenShells (nn i)):∫y,oo i q y^2=1:=by
 unfold oo
 --> ⊢ ∫ (y : Space), hydrogenState (ZZ i) q (y - !₂[0, 0, zz i]) ^ 2 = 1
 rw [integral_sub_right_eq_self (fun y=>hydrogenState (ZZ i) q y^2)]
 --> ⊢ ∫ (x : Space), hydrogenState (ZZ i) q x ^ 2 ∂volume = 1
 simpa [sq] using hydrogenState_orthonormal (Zp i) h h
lemma bes (i) {f:Space→ℝ} (t:Trial f):gg i*(∫y,f y^2)≤ ∑q∈hydrogenShells (nn i),gg i*(∫y,oo i q y*f y)^2:=by
 by_cases h:i=0
 --> h : i = 0
 · subst h
   --> ⊢ gg 0 * ∫ (y : Space), f y ^ 2 ≤ ∑ q ∈ hydrogenShells (nn 0), gg 0 * (∫ (y : Space), oo 0 q y * f y) ^ 2
   have e:hydrogenShells (nn 0)={(0,0,0)}:=by decide
   have m:(0,0,0)∈hydrogenShells (nn 0):=by simp [e]
   have o:=too m
   --> o : Trial (oo 0 (0, 0, 0))
   have c:=cauchy_schwarz (μ:=volume) (f:=oo 0 (0,0,0)) (g:=f) (Decays₂.memLp (by fun_prop)) (Decays₂.memLp (by fun_prop))
   --> c : (∫ (x : Space), oo 0 (0, 0, 0) x * f x) ^ 2 ≤ (∫ (x : Space), oo 0 (0, 0, 0) x ^ 2) * ∫ (x : Space), f x ^ 2
   rw [noo m] at c
   --> c : (∫ (x : Space), oo 0 (0, 0, 0) x * f x) ^ 2 ≤ 1 * ∫ (x : Space), f x ^ 2
   rw [e,sum_singleton,show gg 0= -6.73 from rfl];/-> ⊢ -6.73 * ∫ (y : Space), f y ^ 2 ≤ -6.73 * (∫ (y : Space), oo 0 (0, 0, 0) y * f y) ^ 2 -/ linarith
 --> h : ¬i = 0
 · fin_cases i <;> simp_all [gg]
lemma oneb (h:Lo.Facts) (u:Space→ℝ) (hu:Test u):ee*∫y,u y^2≤ form₁ vv u u+∑i,∑q∈hydrogenShells (nn i),ww i q*(∫y,oo i q y*XX i y*u y)^2:=by
 have tu:=hu.trial
 --> tu : Trial u
 let W:=fun i y=>(bohrLevel (ZZ i) (nn i)+gg i+ZZ i*ir (zz i) y+vv y)*((XX i y*u y)*(XX i y*u y))
 have iw (i):Integrable (W i):=by unfold W;/-> ⊢ Integrable (fun y => (bohrLevel (ZZ i) (nn i) + gg i + ZZ i * ir (zz i) y + vv y) * (XX i y * u y * (XX i y * u y))) volume -/ fun_prop
 have k (i):(∫y,W i y)≤ form₁ vv (fun y=>XX i y*u y) (fun y=>XX i y*u y)+∑q∈hydrogenShells (nn i),ww i q*(∫y,oo i q y*XX i y*u y)^2:=by
  have t:Trial fun y=>XX i y*u y:=by fun_prop
  have w:Weight fun y=> -ZZ i*ir (zz i) y:=by fun_prop
  have H:=t.le_form₁ (s:=hydrogenShells (nn i)) (c:=fun q=>ww i q-gg i) (e:=bohrLevel (ZZ i) (nn i)) w (fun q hq=>show Weight (oo i q) by have:=too hq;fun_prop) (fun f hf=>by simpa only [ir,mul_one_div,ww,oo,add_sub_cancel_right] using hydrogen_shells (Zp i) !₂[0,0,zz i] (nn i) hf)
  --> H : (bohrLevel (ZZ i) (nn i) * ∫ (x : Space), (XX i x * u x) ^ 2) - ∑ a ∈ hydrogenShells (nn i), (ww i a - gg i) * (∫ (x : Space), oo i a x * (XX i x * u x)) ^ 2 ≤ form₁ (fun y => -ZZ i * ir (zz i) y) (fun y => XX i y * u y) fun y => XX i y * u y
  rw [form₁_eq w t t] at H;rw [form₁_eq wvv t t]
  --> H : … ≤ ∑ k, (∫ (x : Space), pd (unit k) (fun y => XX i y * u y) x * pd (unit k) (fun y => XX i y * u y) x) / 2 + ∫ (x : Space), -ZZ i * ir (zz i) x * (XX i x * u x * (XX i x * u x))
  --> ⊢ ∫ (y : Space), W i y ≤ (∑ k, (∫ (x : Space), pd (unit k) (fun y => XX i y * u y) x * pd (unit k) (fun y => XX i y * u y) x) / 2 + ∫ (x : Space), vv x * (XX i x * u x * (XX i x * u x))) + …
  simp (disch:=fun_prop) only [W,add_mul,integral_add]
  --> ⊢ (((∫ (a : Space), bohrLevel (ZZ i) (nn i) * (XX i a * u a * (XX i a * u a))) + ∫ (a : Space), gg i * (XX i a * u a * (XX i a * u a))) + ∫ (a : Space), ZZ i * ir (zz i) a * (XX i a * u a * (XX i a * u a))) + ∫ (a : Space), vv a * (XX i a * u a * (XX i a * u a)) ≤ (… + ∫ (a : Space), vv a * (XX i a * u a * (XX i a * u a))) + …
  have B:=bes i t
  --> B : gg i * ∫ (y : Space), (XX i y * u y) ^ 2 ≤ ∑ q ∈ hydrogenShells (nn i), gg i * (∫ (y : Space), oo i q y * (XX i y * u y)) ^ 2
  simp only [sq,mul_assoc,integral_const_mul,sub_mul,sum_sub_distrib] at B H ⊢
  --> B : gg i * ∫ (y : Space), XX i y * (u y * (XX i y * u y)) ≤ ∑ x ∈ hydrogenShells (nn i), gg i * ((∫ (y : Space), oo i x y * (XX i y * u y)) * ∫ (y : Space), oo i x y * (XX i y * u y))
  --> ⊢ (long)
  linarith
 have H:=sum_le_sum fun i (_:i∈univ)=>k i
 --> H : ∑ i, ∫ (y : Space), W i y ≤ ∑ i, ((form₁ vv (fun y => XX i y * u y) fun y => XX i y * u y) + ∑ q ∈ hydrogenShells (nn i), ww i q * (∫ (y : Space), oo i q y * XX i y * u y) ^ 2)
 have w:Weight fun y=>vv y+∑i,gradSq (XX i) y/2:=by unfold gradSq;/-> ⊢ Weight fun y => vv y + ∑ i, (∑ k, pd (unit k) (XX i) y ^ 2) / 2 -/ fun_prop
 rw [sum_add_distrib,ims_form₁ wvv univ (fun i _=>tX i) (ch1 _ _) tu,form₁_eq w tu tu] at H
 --> H : ∑ i, ∫ (y : Space), W i y ≤ (∑ k, (∫ (x : Space), pd (unit k) u x * pd (unit k) u x) / 2 + ∫ (x : Space), (vv x + ∑ i, gradSq (XX i) x / 2) * (u x * u x)) + ∑ x, ∑ q ∈ hydrogenShells (nn x), ww x q * (∫ (y : Space), oo x q y * XX x y * u y) ^ 2
 rw [form₁_eq wvv tu tu]
 --> ⊢ ee * ∫ (y : Space), u y ^ 2 ≤ (∑ k, (∫ (x : Space), pd (unit k) u x * pd (unit k) u x) / 2 + ∫ (x : Space), vv x * (u x * u x)) + …
 have ig:Integrable fun y=>(∑i,gradSq (XX i) y/2)*(u y*u y):=by unfold gradSq;/-> ⊢ Integrable (fun y => (∑ i, (∑ k, pd (unit k) (XX i) y ^ 2) / 2) * (u y * u y)) volume -/ fun_prop
 have J:∫y,(ee*u y^2+(∑i,gradSq (XX i) y/2)*(u y*u y))≤ ∫y,∑i,W i y:=by
  refine integral_mono_ae (Integrable.add (by fun_prop) ig) (integrable_finsetSum _ fun i _=>iw i) ?_
  --> ⊢ (fun y => ee * u y ^ 2 + (∑ i, gradSq (XX i) y / 2) * (u y * u y)) ≤ᵐ[volume] fun y => ∑ i, W i y
  filter_upwards [(tth 0.66 1.64701).ae_differentiableAt,(tth 0.31 (-0.124001)).ae_differentiableAt] with y a b
  --> y : Space;  a : DifferentiableAt ℝ (th 0.66 1.64701) y
  --> b : DifferentiableAt ℝ (th 0.31 (-0.124001)) y
  --> ⊢ ee * u y ^ 2 + (∑ i, gradSq (XX i) y / 2) * (u y * u y) ≤ ∑ i, W i y
  have p:=ptw h y (sin (th 0.66 1.64701 y)^2) (sin (th 0.31 (-0.124001) y)^2) (sre _).symm (sre _).symm
  --> p : (0.66 ^ 2 + 0.31 ^ 2 * sin (th 0.66 1.64701 y) ^ 2) / 2 + 9 * ((1 - sin (th 0.66 1.64701 y) ^ 2 * sin (th 0.31 (-0.124001) y) ^ 2) * ir (-5.768) y) + 5 * ((1 - sin (th 0.66 1.64701 y) ^ 2 * (1 - sin (th 0.31 (-0.124001) y) ^ 2)) * ir 0.104 y) + 17 * (sin (th 0.66 1.64701 y) ^ 2 * ir 3.023 y) ≤ 4.133 + 13.73 * (sin (th 0.66 1.64701 y) ^ 2 * (1 - sin (th 0.31 (-0.124001) y) ^ 2)) - 0.8 * sin (th 0.66 1.64701 y) ^ 2
  have Q:ee+∑i,gradSq (XX i) y/2≤ ∑i,(bohrLevel (ZZ i) (nn i)+gg i+ZZ i*ir (zz i) y+vv y)*XX i y^2:=by
   rw [XX,chg a b]
   --> ⊢ ee + (gradSq (th 0.66 1.64701) y + sin (th 0.66 1.64701 y) ^ 2 * gradSq (th 0.31 (-0.124001)) y) / 2 ≤ ∑ i, … * ch (th 0.66 1.64701) (th 0.31 (-0.124001)) i y ^ 2
   simp only [Fin.sum_univ_three,ch,ZZ,zz,nn,Matrix.cons_val,bohrLevel,vve,ee,mul_pow,cos_sq',gg]
   push_cast
   linarith [gth 0.66 1.64701 y,mul_le_mul_of_nonneg_left (gth 0.31 (-0.124001) y) (sq_nonneg (sin (th 0.66 1.64701 y))),sq_nonneg (sin (th 0.66 1.64701 y))]
  have:=mul_le_mul_of_nonneg_right Q (sq_nonneg (u y))
  --> this : (ee + ∑ i, gradSq (XX i) y / 2) * u y ^ 2 ≤ (∑ i, (bohrLevel (ZZ i) (nn i) + gg i + ZZ i * ir (zz i) y + vv y) * XX i y ^ 2) * u y ^ 2
  simp only [W,Fin.sum_univ_three] at this ⊢
  --> this : (ee + (gradSq (XX 0) y / 2 + gradSq (XX 1) y / 2 + gradSq (XX 2) y / 2)) * u y ^ 2 ≤ ((bohrLevel (ZZ 0) (nn 0) + gg 0 + ZZ 0 * ir (zz 0) y + vv y) * XX 0 y ^ 2 + (bohrLevel (ZZ 1) (nn 1) + gg 1 + ZZ 1 * ir (zz 1) y + vv y) * XX 1 y ^ 2 + (bohrLevel (ZZ 2) (nn 2) + gg 2 + ZZ 2 * ir (zz 2) y + vv y) * XX 2 y ^ 2) * u y ^ 2
  --> ⊢ ee * u y ^ 2 + (gradSq (XX 0) y / 2 + gradSq (XX 1) y / 2 + gradSq (XX 2) y / 2) * (u y * u y) ≤ (bohrLevel (ZZ 0) (nn 0) + gg 0 + ZZ 0 * ir (zz 0) y + vv y) * (XX 0 y * u y * (XX 0 y * u y)) + (bohrLevel (ZZ 1) (nn 1) + gg 1 + ZZ 1 * ir (zz 1) y + vv y) * (XX 1 y * u y * (XX 1 y * u y)) + (bohrLevel (ZZ 2) (nn 2) + gg 2 + ZZ 2 * ir (zz 2) y + vv y) * (XX 2 y * u y * (XX 2 y * u y))
  linarith
 rw [integral_add (by fun_prop) ig,integral_finsetSum _ fun i _=>iw i,integral_const_mul] at J
 --> J : (ee * ∫ (a : Space), u a ^ 2) + ∫ (a : Space), (∑ i, gradSq (XX i) a / 2) * (u a * u a) ≤ ∑ i, ∫ (a : Space), W i a
 simp only [add_mul] at H
 --> H : ∑ i, ∫ (y : Space), W i y ≤ (… + ∫ (x : Space), vv x * (u x * u x) + (∑ i, gradSq (XX i) x / 2) * (u x * u x)) + …
 rw [integral_add (by fun_prop) ig] at H
 --> H : ∑ i, ∫ (y : Space), W i y ≤ … + ((∫ (a : Space), vv a * (u a * u a)) + ∫ (a : Space), (∑ i, gradSq (XX i) a / 2) * (u a * u a)) + …
 linarith
lemma many (h:Lo.Facts) (ψ) (s:(molecule 30 15 nuclei).IsState ψ):nuclearRepulsion nuclei-635.53-453.63≤ (molecule 30 15 nuclei).energy ψ-mean (pairSum fun r=>1/r) ψ:=by
 have t:Test ψ:=⟨s.1,s.2.1⟩
 have w0 (i q) (hq:q∈hydrogenShells (nn i)):0≤ ww i q:=by
  have l:=(mem_filter.1 hq).2.2
  --> l : q.2.2 + q.1 < nn i
  unfold ww;generalize q.2.2+q.1=m at l
  --> m : ℕ;  l : m < nn i  ⊢ 0 ≤ bohrLevel (ZZ i) (nn i) - bohrLevel (ZZ i) m + gg i
  fin_cases i <;> simp [nn] at l <;> (first | subst l | interval_cases m) <;> norm_num [bohrLevel,ZZ,nn,gg]
 have b:∑i,∑q∈hydrogenShells (nn i),ww i q*∫y,(oo i q y*XX i y)^2≤ ∑i,∑q∈hydrogenShells (nn i),ww i q:=by
  refine sum_le_sum fun i _=>sum_le_sum fun q hq=>mul_le_of_le_one_right (w0 i q hq) ?_
  --> i : Fin 3;  x✝ : i ∈ univ;  q : ℕ × ℤ × ℕ;  hq : q ∈ hydrogenShells (nn i)
  --> ⊢ ∫ (y : Space), (oo i q y * XX i y) ^ 2 ≤ 1
  have:=too hq
  --> this : Trial (oo i q)
  rw [←noo hq]
  --> ⊢ ∫ (y : Space), (oo i q y * XX i y) ^ 2 ≤ ∫ (y : Space), oo i q y ^ 2
  refine integral_mono (by fun_prop) (by fun_prop) fun y=>?_
  --> y : Space  ⊢ (oo i q y * XX i y) ^ 2 ≤ oo i q y ^ 2
  simp only [mul_pow]
  --> ⊢ oo i q y ^ 2 * XX i y ^ 2 ≤ oo i q y ^ 2
  exact mul_le_of_le_one_right (sq_nonneg _) ((single_le_sum (fun j _=>sq_nonneg (XX j y)) (mem_univ i)).trans (ch1 _ _ y).le)
 have c:∑i,∑q∈hydrogenShells (nn i),ww i q≤ 241.7423:=by
  simp only [sum_hydrogenShells,Fin.sum_univ_three,ww,nn,ZZ,gg,Matrix.cons_val]
  --> ⊢ ∑ x ∈ range 1, ∑ x_1 ∈ range (2 * x + 1), ∑ x_2 ∈ range (1 - x), (bohrLevel 9 1 - bohrLevel 9 (x_2 + x) + -6.73) + ∑ x ∈ range 1, ∑ x_1 ∈ range (2 * x + 1), ∑ x_2 ∈ range (1 - x), (bohrLevel 5 1 - bohrLevel 5 (x_2 + x) + 0) + ∑ x ∈ range 2, ∑ x_1 ∈ range (2 * x + 1), ∑ x_2 ∈ range (2 - x), (bohrLevel 17 2 - bohrLevel 17 (x_2 + x) + 0) ≤ 241.7423
  norm_num [sum_range_succ,bohrLevel]
 have f (k):=filling_squares (t:=univ.sigma fun i=>hydrogenShells (nn i)) (w:=fun a=>ww a.1 a.2) (f:=fun a y=>oo a.1 a.2 y*XX a.1 y) (e:=ee) (up:=15) k (by norm_num) s.2.2.1 t wvv (fun a ha=>by have:=too (mem_sigma.1 ha).2;fun_prop) (fun a ha=>w0 _ _ (mem_sigma.1 ha).2) (fun u hu=>by rw [sum_sigma];/-> k : ℕ;  u : Space → ℝ;  hu : Test u  ⊢ ee * ∫ (y : Space), u y ^ 2 ≤ form₁ vv u u + ∑ a, ∑ s ∈ hydrogenShells (nn a), ww ⟨a, s⟩.fst ⟨a, s⟩.snd * (∫ (y : Space), oo ⟨a, s⟩.fst ⟨a, s⟩.snd y * XX ⟨a, s⟩.fst y * u y) ^ 2 -/ exact oneb h u hu)
 --> f : ∀ (k : ℕ), (↑(spinCount 30 15 k) * ee - ∑ a ∈ univ.sigma fun i => hydrogenShells (nn i), ww a.fst a.snd * ∫ (y : Space), (oo a.fst a.snd y * XX a.fst y) ^ 2) * ∫ (x : Config 30), ψ x ^ 2 ≤ ∑ i with spin 15 i = k, ((∫ (x : Config 30), gradSqOf i ψ x) / 2 + ∫ (x : Config 30), vv (x i) * ψ x ^ 2)
 have F:=add_spins (f 0) (f 1)
 simp only [s.2.2.2,sum_sigma,show spinCount 30 15 0=15 from rfl,show spinCount 30 15 1=15 from rfl,ee,Nat.cast_ofNat] at F
 --> F : (15 * (-16.056 - 4.133) - ∑ x, ∑ x_1 ∈ hydrogenShells (nn x), ww x x_1 * ∫ (y : Space), (oo x x_1 y * XX x y) ^ 2) * 1 + (15 * (-16.056 - 4.133) - ∑ x, ∑ x_1 ∈ hydrogenShells (nn x), ww x x_1 * ∫ (y : Space), (oo x x_1 y * XX x y) ^ 2) * 1 ≤ ∑ i, ((∫ (x : Config 30), gradSqOf i ψ x) / 2 + ∫ (x : Config 30), vv (x i) * ψ x ^ 2)
 have wp:Weight (pairSum (N:=30) fun r=>1/r):=by unfold pairSum;/-> ⊢ Weight fun x => ∑ i, ∑ j < i, (fun r => 1 / r) ‖x i - x j‖ -/ fun_prop
 have wi (i:Fin 30):Integrable fun x:Config 30=>vv (x i)*ψ x^2:=by simp only [vve,ir];/-> ⊢ Integrable (fun x => -(9 * (1 / ‖x i - !₂[0, 0, -5.768]‖) + 5 * (1 / ‖x i - !₂[0, 0, 0.104]‖) + 17 * (1 / ‖x i - !₂[0, 0, 3.023]‖)) * ψ x ^ 2) volume -/ fun_prop
 have gi (i):Integrable (gradSqOf i ψ):=by unfold gradSqOf;/-> ⊢ Integrable (fun x => ∑ k, pd (unitOf i k) ψ x ^ 2) volume -/ fun_prop
 have E:(molecule 30 15 nuclei).energy ψ=∫x,((∑i,(gradSqOf i ψ x/2+vv (x i)*ψ x^2))+pairSum (fun r=>1/r) x*ψ x^2+nuclearRepulsion nuclei*ψ x^2):=by
  unfold Particles.energy;congr 1;ext x
  --> x : Fin 30 → Space
  --> ⊢ kinetic (molecule 30 15 nuclei).mass ψ x + (molecule 30 15 nuclei).potential x * ψ x ^ 2 = …
  simp only [kinetic_eq,molecule,coulomb,vv,pairSum,sum_add_distrib,sum_sub_distrib,←sum_mul,sum_neg_distrib,mul_one];/-> ⊢ ∑ x_1, gradSqOf x_1 ψ x / 2 + (∑ x_1, ∑ j < x_1, 1 / ‖x x_1 - x j‖ - ∑ x_1, (List.map (fun n => n.1 / ‖x x_1 - n.2‖) nuclei).sum + nuclearRepulsion nuclei) * ψ x ^ 2 = ∑ x_1, gradSqOf x_1 ψ x / 2 + (-∑ x_1, (List.map (fun n => n.1 / ‖x x_1 - n.2‖) nuclei).sum) * ψ x ^ 2 + (∑ x_1, ∑ j < x_1, 1 / ‖x x_1 - x j‖) * ψ x ^ 2 + nuclearRepulsion nuclei * ψ x ^ 2 -/ ring
 simp (disch:=fun_prop) only [integral_add,integral_finsetSum,integral_div,integral_const_mul,s.2.2.2] at E
 --> E : (molecule 30 15 nuclei).energy ψ = (∑ x, ((∫ (a : Config 30), gradSqOf x ψ a) / 2 + ∫ (a : Config 30), vv (a x) * ψ a ^ 2) + ∫ (a : Config 30), pairSum (fun r => 1 / r) a * ψ a ^ 2) + nuclearRepulsion nuclei * 1
 unfold mean;/-> ⊢ … ≤ (molecule 30 15 nuclei).energy ψ - ∫ (x : Fin 30 → Space), pairSum (fun r => 1 / r) x * ψ x ^ 2 -/ linarith
end
end

-- Module Main
theorem Facts.Up (h : _root_.Facts) : Up.Facts :=
  ⟨h.1, h.2.1, h.2.2.1, trivial⟩
theorem Facts.Lo (h : _root_.Facts) : Lo.Facts :=
  ⟨h.2.2.2.1, trivial⟩
section
theorem main : Facts → Claim (0.0) ∧ ¬Claim (453.631) := fun h => by
 --> ⊢ Claim 0.0 ∧ ¬Claim 453.631
 have k:quantity∈Set.Icc (0:ℝ) 453.63:=by
  apply (QM.regular_molecule _ _ _).groundValue_mem
  --> ⊢ ∀ᶠ (ψ : QM.Config 30 → ℝ) in QM.nearGround (molecule 30 15 nuclei), mean (pairSum fun r => 1 / r) ψ ∈ Set.Icc 0 453.63
  filter_upwards [QM.nearGround_state (upp h.Up)] with ψ s
  --> ψ : QM.Config 30 → ℝ
  --> s : (molecule 30 15 nuclei).IsState ψ ∧ (molecule 30 15 nuclei).energy ψ < nuclearRepulsion nuclei - 635.53
  exact ⟨by unfold mean pairSum;positivity,by linarith [many h.Lo ψ s.1,s.2]⟩
 unfold Claim
 --> ⊢ 0.0 ≤ quantity ∧ ¬453.631 ≤ quantity
 exact ⟨by linarith [k.1],by linarith [k.2]⟩
end
```
